# Unrestricted Hartree-Fock energy of AlLiH₂: bounds proved in Lean

## Problem

I want rigorous lower and upper bounds on the unrestricted Hartree-Fock energy of the molecule AlLiH₂ (SMILES [Li][AlH2]), in hartree. I mean the global infimum over 9 spin-up and 9 spin-down real orbitals, orthonormal within each spin, with no spatial symmetry imposed. The model is nonrelativistic, with no basis set. The nuclei are fixed points, and the energy includes their repulsion. The Lean file below gives their positions in bohr.

## Result

The exact value is between -875.64 and 17.4.

## The claim in Lean 4

```lean
import Mathlib

open MeasureTheory

abbrev Space := EuclideanSpace ℝ (Fin 3)

/-- `N` quantum particles: their masses, their potential energy, and a condition on their wave function. -/
structure Particles (N : ℕ) where
  mass : Fin N → ℝ
  potential : (Fin N → Space) → ℝ
  Allowed : ((Fin N → Space) → ℝ) → Prop

def Particles.IsState {N : ℕ} (S : Particles N) (ψ : (Fin N → Space) → ℝ) : Prop :=
  ContDiff ℝ (⊤ : ℕ∞) ψ ∧ HasCompactSupport ψ ∧ S.Allowed ψ ∧ ∫ x, ψ x ^ 2 = 1

noncomputable def kinetic {N : ℕ} (mass : Fin N → ℝ) (ψ : (Fin N → Space) → ℝ)
    (x : Fin N → Space) : ℝ :=
  ∑ i, ∑ k, fderiv ℝ ψ x (Pi.single i (EuclideanSpace.single k 1)) ^ 2 / (2 * mass i)

noncomputable def Particles.energy {N : ℕ} (S : Particles N) (ψ : (Fin N → Space) → ℝ) : ℝ :=
  ∫ x, (kinetic S.mass ψ x + S.potential x * ψ x ^ 2)

noncomputable def Particles.groundEnergy {N : ℕ} (S : Particles N) : ℝ :=
  sInf (S.energy '' {ψ | S.IsState ψ})

/-- The Pauli principle for electrons, of which the first `up` have spin up and the rest spin down. -/
def Pauli {N : ℕ} (up : ℕ) (ψ : (Fin N → Space) → ℝ) : Prop :=
  ∀ i j : Fin N, i ≠ j → (i.val < up ↔ j.val < up) → ∀ x, ψ (x ∘ Equiv.swap i j) = -ψ x

/-- The Coulomb energy of electrons at `x`, among nuclei given as (charge, position). -/
noncomputable def coulomb {N : ℕ} (nuclei : List (ℝ × Space)) (x : Fin N → Space) : ℝ :=
  ∑ i, ((∑ j ∈ Finset.Iio i, 1 / ‖x i - x j‖) - (nuclei.map fun n => n.1 / ‖x i - n.2‖).sum)

/-- The Coulomb repulsion of the nuclei, with each pair counted once. -/
noncomputable def nuclearRepulsion : List (ℝ × Space) → ℝ
  | [] => 0
  | n :: rest => (rest.map fun m => n.1 * m.1 / ‖n.2 - m.2‖).sum + nuclearRepulsion rest

/-- `N` electrons, `up` of them with spin up, among fixed nuclei. -/
noncomputable def molecule (N up : ℕ) (nuclei : List (ℝ × Space)) : Particles N where
  mass _ := 1
  potential x := coulomb nuclei x + nuclearRepulsion nuclei
  Allowed := Pauli up

/-- The same particles, with a further condition on their wave function. -/
def Particles.restrict {N : ℕ} (S : Particles N) (P : ((Fin N → Space) → ℝ) → Prop) : Particles N :=
  { S with Allowed := fun ψ => S.Allowed ψ ∧ P ψ }

/-- The same particles, with `V` added to their potential energy. -/
def Particles.perturb {N : ℕ} (S : Particles N) (V : (Fin N → Space) → ℝ) : Particles N :=
  { S with potential := fun x => S.potential x + V x }

/-- The energy levels, by the min-max principle. They are counted from 0, with multiplicity. -/
noncomputable def Particles.level {N : ℕ} (S : Particles N) (k : ℕ) : ℝ :=
  sInf {E | ∃ ψ : Fin (k + 1) → (Fin N → Space) → ℝ, ∀ c : Fin (k + 1) → ℝ, ∑ a, c a ^ 2 = 1 →
    S.IsState (∑ a, c a • ψ a) ∧ S.energy (∑ a, c a • ψ a) ≤ E}

noncomputable def mean {N : ℕ} (f ψ : (Fin N → Space) → ℝ) : ℝ :=
  ∫ x, f x * ψ x ^ 2

/-- The value of `A` in the ground state, or its least value if there are several: the lower limit of
`A ψ` as the energy of `ψ` tends to the lowest. -/
noncomputable def Particles.groundValue {N : ℕ} (S : Particles N) (A : ((Fin N → Space) → ℝ) → ℝ) : ℝ :=
  sSup {a | ∃ ε > 0, ∀ ψ, S.IsState ψ → S.energy ψ ≤ S.groundEnergy + ε → a ≤ A ψ}

noncomputable def gradientEnergy (φ : Space → ℝ) : ℝ :=
  ∫ r, ∑ k, fderiv ℝ φ r (EuclideanSpace.single k 1) ^ 2 / 2

noncomputable def selfRepulsion (ρ : Space → ℝ) : ℝ :=
  (∫ r, ∫ r', ρ r * ρ r' / ‖r - r'‖) / 2

/-- The classical Coulomb energy of the nuclei and of electrons with the density `ρ`. -/
noncomputable def electrostatic (nuclei : List (ℝ × Space)) (ρ : Space → ℝ) : ℝ :=
  nuclearRepulsion nuclei + selfRepulsion ρ - ∫ r, (nuclei.map fun n => n.1 / ‖r - n.2‖).sum * ρ r

def AreOrbitals {n : ℕ} (φ : Fin n → Space → ℝ) : Prop :=
  (∀ i, ContDiff ℝ (⊤ : ℕ∞) (φ i) ∧ HasCompactSupport (φ i)) ∧
    ∀ i j, ∫ r, φ i r * φ j r = if i = j then 1 else 0

/-- The kinetic and exchange energy of the electrons of one spin. -/
noncomputable def oneSpin {n : ℕ} (φ : Fin n → Space → ℝ) : ℝ :=
  (∑ i, gradientEnergy (φ i)) - ∑ i, ∑ j, selfRepulsion (φ i * φ j)

/-- The energy of the Slater determinant with the spin-up orbitals `α` and the spin-down orbitals `β`. -/
noncomputable def hartreeFock {n m : ℕ} (nuclei : List (ℝ × Space)) (α : Fin n → Space → ℝ)
    (β : Fin m → Space → ℝ) : ℝ :=
  oneSpin α + oneSpin β + electrostatic nuclei fun r => (∑ i, α i r ^ 2) + ∑ i, β i r ^ 2

noncomputable def nuclei : List (ℝ × Space) :=
  [(3, !₂[0, 0, 4.341]), (13, !₂[0, 0, -0.628]), (1, !₂[0, 2.474, -2.432]),
   (1, !₂[0, -2.474, -2.432])]

noncomputable def quantity : ℝ :=
  sInf {E | ∃ (α : Fin 9 → Space → ℝ) (β : Fin 9 → Space → ℝ),
    AreOrbitals α ∧ AreOrbitals β ∧ E = hartreeFock nuclei α β}

def Claim (bound : ℝ) : Prop :=
  bound ≤ quantity
```

No numerical facts are assumed, so `Facts` below is just `True`.

## Proof

Comments that start with `-->` or `/->` are Lean's own output: what is new in the first goal and its hypotheses before the next tactic, apart from very long entries. In them, … is a subterm that hasn't changed since that goal or hypothesis was last shown.

```lean
noncomputable section
open Set Metric
set_option maxHeartbeats 4000000
set_option maxRecDepth 20000
def bern (x y:ℝ):List ℕ→ℝ
 | [] => 0
 | a::l => a*y^l.length+x*bern x y l
lemma bern_pos (x y:ℝ) (h:0≤x) (k:0≤y) (l):0≤bern x y l := by
  induction l <;> simp only [bern] <;> positivity
def ff (r:ℝ):=(-1155655440269312*r^(16:ℕ)/74733890625 + 4285423878668288*r^(15:ℕ)/24911296875 - 7127092353302528*r^(14:ℕ)/8303765625 + 23371… (a table of numbers)
def fd (r:ℝ):=(-18490487044308992*r^(15:ℕ)/74733890625 + 4285423878668288*r^(14:ℕ)/1660753125 - 99779292946235392*r^(13:ℕ)/8303765625 + 3038… (a table of numbers)
def fq (r:ℝ):=(-1155655440269312*r^(15:ℕ)/74733890625 + 4285423878668288*r^(14:ℕ)/24911296875 - 7127092353302528*r^(13:ℕ)/8303765625 + 23371… (a table of numbers)
def PP (r:ℝ):=fq r+(fd r-ff r^(2:ℕ))/2+(1673/100:ℝ)+(1631/250:ℝ)*(1537/125:ℝ)*(1-(196/25:ℝ)*r^(2:ℕ)/32)^32
def ev (r:ℝ):List ℚ→ℝ
 | []=>0
 | a::l=>a+r*ev r l
def ad:List ℚ→List ℚ→List ℚ
 | [],l=>l
 | a::l,[]=>a::l
 | a::l,b::k=>(a+b)::ad l k
def mu:List ℚ→List ℚ→List ℚ
 | [],_=>[]
 | a::l,k=>ad (k.map (a*·)) (0::mu l k)
def pw (l:List ℚ):ℕ→List ℚ
 | 0=>[1]
 | n+1=>mu l (pw l n)
def be (x y:List ℚ):List ℕ→List ℚ
 | []=>[]
 | a::l=>ad (mu [(a:ℚ)] (pw y l.length)) (mu x (be x y l))
lemma ead (r l k):ev r (ad l k)=ev r l+ev r k:=by
  induction l generalizing k with
  | nil=>simp [ad,ev]
  | cons a l h=>cases k <;> simp [ad,ev,h];ring
lemma emu (r l k):ev r (mu l k)=ev r l*ev r k:=by
  have s (a:ℚ):ev r (k.map (a*·))=a*ev r k:=by
    induction k <;> simp [ev, *];/-> tail_ih✝ : ev r (List.map (fun x => a * x) tail✝) = ↑a * ev r tail✝  ⊢ ↑a * ↑head✝ + r * (↑a * ev r tail✝) = ↑a * (↑head✝ + r * ev r tail✝) -/ ring
  induction l <;> simp [mu,ev,ead, *];/-> head✝ : ℚ;  tail_ih✝ : ev r (mu tail✝ k) = ev r tail✝ * ev r k  ⊢ ↑head✝ * ev r k + r * (ev r tail✝ * ev r k) = (↑head✝ + r * ev r tail✝) * ev r k -/ ring
lemma epw (r l n):ev r (pw l n)=ev r l^n:=by
  induction n <;> simp [pw,ev,emu,pow_succ', *]
lemma ebe (r x y l):ev r (be x y l)=bern (ev r x) (ev r y) l:=by
  induction l <;> simp [be,bern,ev,emu,ead,epw, *]
def PL:List ℚ:=ad [-160352639/2000000, -8545513/3000000, 14268784645855679/18000000000000, -1361797502683583/300000000000, 92335230932091413… (a table of numbers)
lemma epl (r):ev r PL=PP r:=by
  have:ev r [1,0,-49/200]=1-(196/25:ℝ)*r^(2:ℕ)/32:=by simp [ev];/-> ⊢ 1 + r * (r * (-49 / 200)) = 1 - 196 / 25 * r ^ 2 / 32 -/ ring
  rw [PL,ead,emu,epw,this,PP]
  generalize (1-(196/25:ℝ)*r^(2:ℕ)/32)^32=z
  --> z : ℝ  ⊢ (long)
  simp only [ev,ff,fd,fq];push_cast;ring
lemma cer (r:ℝ) (a b d:ℚ) (l) (h:a ≤ r) (k:r ≤ b) (e:0 ≤ d∧mu [1,0] PL=mu [d] (be [-a,1] [b,-1] l)):0≤PP r:=by
  have z:ev r (mu [1,0] PL)=PP r:=by rw [emu,epl];/-> ⊢ ev r [1, 0] * PP r = PP r -/ simp [ev]
  rw [←z,e.2,emu,ebe]
  --> ⊢ 0 ≤ ev r [d] * bern (ev r [-a, 1]) (ev r [b, -1]) l
  exact mul_nonneg (by simpa [ev] using e.1) (bern_pos _ _ (by simp [ev];linarith) (by simp [ev];linarith) _)
lemma pp (r:ℝ) (h0:0≤r) (h1:r≤3/2):0≤PP r := by
  rcases le_total r (3/4) with h|h
  ·
    rcases le_total r (3/8) with h|h
    ·
      exact cer r (0) (3/8) (1/460861241030021321102411…(109 characters)) [360458699431470796342165…(135 characters), 140698811884796596641937…(137 characters), 353773096122648221881153…(138 characters), 745684565448318786378395…(139 characters), 127378169511473131746709…(141 characters), 170146350869523116358958…(142 characters), 179157613419837218671524…(143 … (the rest is mostly numbers)

structure C (f:Space→ℝ):Prop where
  c:Continuous f
  s:HasCompactSupport f
lemma C.i {f} (h:C f):Integrable f := h.c.integrable_of_hasCompactSupport h.s
lemma C.m {f g:Space→ℝ} (h:C f) (k:Continuous g):C fun x=>g x*f x := ⟨k.mul h.c,h.s.mul_left⟩
lemma C.q {f} (h:C f):C fun x=>f x^2 := by simpa only [sq] using h.m h.c
lemma C.a {f g} (h:C f) (k:C g):C fun x=>f x+g x := ⟨h.c.add k.c,h.s.add k.s⟩
lemma Cs {n} {f:Fin n→Space→ℝ} (h:∀i,C (f i)):C fun x=>∑i,f i x := by
  induction n with
  --> f : Fin 0 → Space → ℝ;  h : ∀ (i : Fin 0), C (f i)
  | zero => exact ⟨by simpa using continuous_const,HasCompactSupport.zero⟩
  --> k : ∀ {f : Fin n → Space → ℝ}, (∀ (i : Fin n), C (f i)) → C fun x => ∑ i, f i x
  --> f : Fin (n + 1) → Space → ℝ;  h : ∀ (i : Fin (n + 1)), C (f i)
  | succ n k => simpa only [Fin.sum_univ_succ] using (h 0).a (k fun i=>h i.succ)
lemma ib (R:ℝ):IntegrableOn (fun x:Space=>‖x‖⁻¹) (ball 0 R) := by
  apply integrableOn_ball_of_norm_le_rpow (C:=1) (α:=1) (hd:=by simp)
  · simp
  · simp [Real.rpow_neg_one]
  · exact measurable_norm.inv.aestronglyMeasurable
lemma C.d {f} (h:C f) (p:Space):Integrable fun x=>f x/‖x-p‖ := by
  have l:LocallyIntegrable (fun x:Space=>‖x‖⁻¹) := fun x=>⟨_,isOpen_ball.mem_nhds (by simp),ib (‖x‖+1)⟩
  have:=(l.integrable_smul_left_of_hasCompactSupport (h.c.comp (Homeomorph.addRight p).continuous) (h.s.comp_homeomorph (Homeomorph.addRight p))).comp_sub_right p
  --> this : Integrable (fun t => (f ∘ ⇑(Homeomorph.addRight p)) (t - p) • ‖t - p‖⁻¹) volume
  simpa [div_eq_mul_inv] using this
abbrev vv:Measure (Space×Space):=volume.prod volume
lemma C.dd {f} (h:C f):Integrable (fun p=>f p.1*f p.2/‖p.1-p.2‖) vv := by
  obtain ⟨R,hR⟩:=h.s.isBounded.exists_norm_le
  --> R : ℝ;  hR : ∀ x ∈ tsupport f, ‖x‖ ≤ R
  obtain ⟨M,hM⟩:=h.s.exists_bound_of_continuous h.c
  --> M : ℝ;  hM : ∀ (x : Space), ‖f x‖ ≤ M
  have:=(h.i.convolution_integrand (ContinuousLinearMap.mul ℝ ℝ) ((ib (2*R+1)).integrable_indicator measurableSet_ball)).bdd_mul (h.c.comp continuous_fst).aestronglyMeasurable (ae_of_all _ fun p=>hM p.1)
  --> this : Integrable (fun x => (f ∘ Prod.fst) x * ((ContinuousLinearMap.mul ℝ ℝ) (f x.2)) ((ball 0 (2 * R + 1)).indicator (fun x => ‖x‖⁻¹) (x.1 - x.2))) (volume.prod volume)
  refine this.congr (ae_of_all _ fun p=>?_)
  --> p : Space × Space
  --> ⊢ (fun x => (f ∘ Prod.fst) x * ((ContinuousLinearMap.mul ℝ ℝ) (f x.2)) ((ball 0 (2 * R + 1)).indicator (fun x => ‖x‖⁻¹) (x.1 - x.2))) p = … p
  by_cases a:f p.1=0
  --> a : f p.1 = 0
  · simp [a]
  --> a : ¬f p.1 = 0
  by_cases b:f p.2=0
  --> b : f p.2 = 0
  · simp [b]
  --> b : ¬f p.2 = 0
  have:‖p.1-p.2‖<2*R+1:=by linarith [hR _ (subset_tsupport f a),hR _ (subset_tsupport f b),norm_sub_le p.1 p.2]
  simp [indicator,this,div_eq_mul_inv,mul_assoc]
section
variable {X:Type} [MeasurableSpace X] {μ:Measure X} {f g:X→ℝ} {a' b:ℝ}
structure H (μ:Measure X) (f:X→ℝ) (a:ℝ):Prop where
  i:Integrable f μ
  e:∫x,f x ∂μ=a
lemma hi (h:Integrable f μ):H μ f (∫x,f x ∂μ):=⟨h,rfl⟩
lemma H.a (h:H μ f a') (k:H μ g b):H μ (fun x=>f x+g x) (a'+b):=⟨h.i.add k.i,by rw [integral_add h.i k.i,h.e,k.e]⟩
lemma H.s (h:H μ f a') (k:H μ g b):H μ (fun x=>f x-g x) (a'-b):=⟨h.i.sub k.i,by rw [integral_sub h.i k.i,h.e,k.e]⟩
lemma H.m (h:H μ f a') (b:ℝ):H μ (fun x=>b*f x) (b*a'):=⟨h.i.const_mul b,by rw [integral_const_mul,h.e]⟩
lemma Hs {n} {f:Fin n→X→ℝ} {a:Fin n→ℝ} (h:∀i,H μ (f i) (a i)):H μ (fun x=>∑i,f i x) (∑i,a i):=
  ⟨integrable_finset_sum _ fun i _=>(h i).i,by rw [integral_finset_sum _ fun i _=>(h i).i];/-> ⊢ ∑ i, ∫ (a : X), f i a ∂μ = ∑ i, a i -/ simp only [fun i=>(h i).e]⟩
lemma H.ae (h:H μ f a') (k:H μ g b) (l:∀ᵐ x ∂μ,f x≤g x):a'≤b:=by rw [←h.e,←k.e];/-> ⊢ ∫ (x : X), f x ∂μ ≤ ∫ (x : X), g x ∂μ -/ exact integral_mono_ae h.i k.i l
lemma H.le (h:H μ f a') (k:H μ g b) (l:∀x,f x≤g x):a'≤b:=h.ae k (ae_of_all _ l)
end
lemma polar (F:Space→ℝ) (h:Integrable F) (k:∀w:Space,‖w‖=1→0≤∫r in Ioi (0:ℝ),r^(2:ℕ)*F (r•w)):0≤∫x,F x := …  -- left out, as it's proved elsewhere
structure O (u:Space→ℝ):Prop where
  d:ContDiff ℝ (⊤:ℕ∞) u
  s:HasCompactSupport u
  n:∫x,u x^2=1
lemma O.c {u} (h:O u):C u:=⟨h.d.continuous,h.s⟩
lemma O.h {u} (h:O u):H volume (fun x=>u x^2) 1:=⟨h.c.q.i,h.n⟩
def tt (u:Space→ℝ) (x:Space):=∑k,fderiv ℝ u x (EuclideanSpace.single k 1)^2/2
lemma tp (u x):0≤tt u x:=by unfold tt;/-> ⊢ 0 ≤ ∑ k, (fderiv ℝ u x) (EuclideanSpace.single k 1) ^ 2 / 2 -/ positivity
lemma O.t {u} (h:O u):H volume (tt u) (gradientEnergy u):=
  ⟨integrable_finset_sum _ fun k _=>(C.q ⟨(h.d.continuous_fderiv (by simp)).clm_apply continuous_const,h.s.fderiv_apply ℝ _⟩).i.div_const 2,rfl⟩
lemma dir (u x) (w:Space) (h:‖w‖=1):fderiv ℝ u x w^2≤2*tt u x:=by
  have e:w=∑k,w k•EuclideanSpace.single k (1:ℝ):=by ext i;fin_cases i <;> simp [Fin.sum_univ_three]
  have c:=Finset.sum_mul_sq_le_sq_mul_sq Finset.univ (fun k=>w k) fun k=>fderiv ℝ u x (EuclideanSpace.single k 1)
  rw [←EuclideanSpace.real_norm_sq_eq,h] at c
  rw [e];simp only [map_sum,map_smul,smul_eq_mul,tt,←Finset.sum_div];linarith
def loc (u:Space→ℝ) (p:Space) (R Z:ℝ) (W:ℝ→ℝ) (x:Space):=if ‖x-p‖≤R then tt u x+W ‖x-p‖*u x^2-Z*(u x^2/‖x-p‖) else 0
lemma hardy {u} (h:O u) (p) (R Z:ℝ) (W f d:ℝ→ℝ) (r0:0<R) (cw:Continuous W) (df:∀r,HasDerivAt f (d r) r) (fR:f R=0)
 (k:∀r,0 < r → r ≤ R → Z ≤ f r+r*((d r-f r^(2:ℕ))/2+W r)):∃a,0≤a∧H volume (loc u p R Z W) a:=by
  have i:Integrable (loc u p R Z W):=by
    refine (((h.t.i.add (h.c.q.m (g:=fun x=>W ‖x-p‖) (by fun_prop)).i).sub ((h.c.q.d p).const_mul Z)).indicator (measurableSet_closedBall (x:=p) (ε:=R))).congr (ae_of_all _ fun x=>?_)
    --> x : Space
    --> ⊢ (closedBall p R).indicator ((tt u + fun x => W ‖x - p‖ * u x ^ 2) - fun x => Z * (u x ^ 2 / ‖x - p‖)) x = loc u p R Z W x
    simp [loc,indicator,dist_eq_norm]
  refine ⟨_,?_,hi i⟩
  --> ⊢ 0 ≤ ∫ (x : Space), loc u p R Z W x
  rw [←integral_add_right_eq_self _ p]
  --> ⊢ 0 ≤ ∫ (x : Space), loc u p R Z W (x + p) ∂volume
  refine polar _ (i.comp_add_right p) fun w hw=>?_
  --> w : Space;  hw : ‖w‖ = 1  ⊢ 0 ≤ ∫ (r : ℝ) in Ioi 0, r ^ 2 * loc u p R Z W (r • w + p)
  let G:=fun r:ℝ=>r^(2:ℕ)*tt u (r•w+p)+(r^(2:ℕ)*W r-Z*r)*u (r•w+p)^2
  have c:Continuous G:=by
    have:=h.c.c
    --> this : Continuous u
    have:=h.d.continuous_fderiv (by simp)
    --> this : Continuous (fderiv ℝ u)
    unfold G tt;/-> ⊢ Continuous fun r => r ^ 2 * ∑ k, (fderiv ℝ u (r • w + p)) (EuclideanSpace.single k 1) ^ 2 / 2 + (r ^ 2 * W r - Z * r) * u (r • w + p) ^ 2 -/ fun_prop
  have du (r:ℝ):HasDerivAt (fun r:ℝ=>u (r•w+p)) (fderiv ℝ u (r•w+p) w) r:=
    (h.d.differentiable (by simp) _).hasFDerivAt.comp_hasDerivAt r (by simpa using ((hasDerivAt_id r).smul_const w).add_const p)
  have D:=fun r:ℝ=>(((hasDerivAt_pow 2 r).fun_mul (df r)).fun_mul ((du r).fun_pow 2)).const_mul (-1/2:ℝ)
  --> D : ∀ (r : ℝ), HasDerivAt (fun y => -1 / 2 * (y ^ 2 * f y * u (y • w + p) ^ 2)) (-1 / 2 * ((↑2 * r ^ (2 - 1) * f r + r ^ 2 * d r) * u (r • w + p) ^ 2 + r ^ 2 * f r * (↑2 * u (r • w + p) ^ (2 - 1) * (fderiv ℝ u (r • w + p)) w))) r
  have b:=intervalIntegral.sub_le_integral_of_hasDeriv_right_of_le r0.le (fun r _=>(D r).continuousAt.continuousWithinAt) (fun r _=>(D r).hasDerivWithinAt) c.integrableOn_Icc (by
    --> ⊢ ∀ x ∈ Ioo 0 R, -1 / 2 * ((↑2 * x ^ (2 - 1) * f x + x ^ 2 * d x) * u (x • w + p) ^ 2 + x ^ 2 * f x * (↑2 * u (x • w + p) ^ (2 - 1) * (fderiv ℝ u (x • w + p)) w)) ≤ G x
    intro r hr
    --> r : ℝ;  hr : r ∈ Ioo 0 R
    --> ⊢ -1 / 2 * ((↑2 * r ^ (2 - 1) * f r + r ^ 2 * d r) * u (r • w + p) ^ 2 + r ^ 2 * f r * (↑2 * u (r • w + p) ^ (2 - 1) * (fderiv ℝ u (r • w + p)) w)) ≤ G r
    have a:=mul_le_mul_of_nonneg_left (k r hr.1 hr.2.le) (mul_nonneg hr.1.le (sq_nonneg (u (r•w+p))))
    --> a : r * u (r • w + p) ^ 2 * Z ≤ r * u (r • w + p) ^ 2 * (f r + r * ((d r - f r ^ 2) / 2 + W r))
    have b:=mul_le_mul_of_nonneg_left (dir u (r•w+p) w hw) (sq_nonneg r)
    --> b : r ^ 2 * (fderiv ℝ u (r • w + p)) w ^ 2 ≤ r ^ 2 * (2 * tt u (r • w + p))
    norm_num [G]
    --> ⊢ -(1 / 2 * ((2 * r * f r + r ^ 2 * d r) * u (r • w + p) ^ 2 + r ^ 2 * f r * (2 * u (r • w + p) * (fderiv ℝ u (r • w + p)) w))) ≤ r ^ 2 * tt u (r • w + p) + (r ^ 2 * W r - Z * r) * u (r • w + p) ^ 2
    linarith [sq_nonneg (r*(fderiv ℝ u (r•w+p) w+f r*u (r•w+p)))])
  --> b : -1 / 2 * (R ^ 2 * f R * u (R • w + p) ^ 2) - -1 / 2 * (0 ^ 2 * f 0 * u (0 • w + p) ^ 2) ≤ ∫ (y : ℝ) in 0..R, G y
  rw [setIntegral_congr_fun (g:=(Iic R).indicator G) measurableSet_Ioi,setIntegral_indicator measurableSet_Iic,Ioi_inter_Iic]
  --> ⊢ 0 ≤ ∫ (x : ℝ) in Ioc 0 R, G x ∂volume
  · simpa [fR,intervalIntegral.integral_of_le r0.le] using b
  --> ⊢ EqOn (fun r => r ^ 2 * loc u p R Z W (r • w + p)) ((Iic R).indicator G) (Ioi 0)
  intro r (hr:0<r)
  --> r : ℝ;  hr : 0 < r  ⊢ (fun r => r ^ 2 * loc u p R Z W (r • w + p)) r = (Iic R).indicator G r
  simp only [loc,add_sub_cancel_right,norm_smul,hw,mul_one,Real.norm_of_nonneg hr.le,indicator,mem_Iic,G]
  --> ⊢ (r ^ 2 * if r ≤ R then tt u (r • w + p) + W r * u (r • w + p) ^ 2 - Z * (u (r • w + p) ^ 2 / r) else 0) = if r ≤ R then r ^ 2 * tt u (r • w + p) + (r ^ 2 * W r - Z * r) * u (r • w + p) ^ 2 else 0
  split_ifs
  --> h✝ : r ≤ R  ⊢ r ^ 2 * (… - Z * (u (r • w + p) ^ 2 / r)) = …
  · field_simp;/-> ⊢ r * (tt u (r • w + p) + W r * u (r • w + p) ^ 2) - u (r • w + p) ^ 2 * Z = r * tt u (r • w + p) + u (r • w + p) ^ 2 * (r * W r - Z) -/ ring
  --> h✝ : ¬r ≤ R  ⊢ r ^ 2 * 0 = 0
  · simp
lemma hyd {u} (h:O u) (p) (R Z M:ℝ) (r0:0<R) (k:3/2*(Z/R)+Z^2/2≤M):∃a,0≤a∧H volume (loc u p R Z fun _=>M) a:=by
  obtain ⟨z,rfl⟩:∃z,Z=z*R:=⟨Z/R,by field_simp⟩
  --> ⊢ ∃ a, 0 ≤ a ∧ H volume (loc u p R (z * R) fun x => M) a
  rw [mul_div_cancel_right₀ _ r0.ne'] at k
  --> k : 3 / 2 * z + (z * R) ^ 2 / 2 ≤ M
  refine hardy h p R _ _ (fun r=>z*(R-r)) (fun _=>z*(-1)) r0 continuous_const (fun r=>((hasDerivAt_id r).const_sub R).const_mul z) (by simp) fun r a b=>?_
  --> r : ℝ;  a : 0 < r;  b : r ≤ R  ⊢ z * R ≤ z * (R - r) + r * ((z * -1 - (z * (R - r)) ^ 2) / 2 + M)
  nlinarith [mul_le_mul_of_nonneg_left k a.le,mul_nonneg (sq_nonneg (z*r)) (show 0≤2*R-r by linarith)]
def ee (x:Space):=Real.exp (-((196/25:ℝ)*‖x-!₂[0,0,-0.628]‖^2))
def V (x:Space):=(nuclei.map fun n=>n.1/‖x-n.2‖).sum
lemma ec:Continuous ee:=by unfold ee;/-> ⊢ Continuous fun x => Real.exp (-(196 / 25 * ‖x - !₂[0, 0, -0.628]‖ ^ 2)) -/ fun_prop
lemma C.v {f} (h:C f):Integrable fun x=>V x*f x:=by
  unfold V
  --> ⊢ Integrable (fun x => (List.map (fun n => n.1 / ‖x - n.2‖) nuclei).sum * f x) volume
  induction nuclei with
  --> ⊢ Integrable (fun x => (List.map (fun n => n.1 / ‖x - n.2‖) []).sum * f x) volume
  | nil => simp
  --> a : ℝ × Space;  l : List (ℝ × Space)
  --> k : Integrable (fun x => (List.map (fun n => n.1 / ‖x - n.2‖) l).sum * f x) volume
  --> ⊢ Integrable (fun x => (List.map (fun n => n.1 / ‖x - n.2‖) (a :: l)).sum * f x) volume
  | cons a l k => exact (((h.d a.2).const_mul a.1).add k).congr (ae_of_all _ fun x=>by simp;/-> x : Space  ⊢ a.1 * (f x / ‖x - a.2‖) + (List.map (fun n => n.1 / ‖x - n.2‖) l).sum * f x = (a.1 / ‖x - a.2‖ + (List.map (fun n => n.1 / ‖x - n.2‖) l).sum) * f x -/ ring)
lemma nq (x y:Space):‖x-y‖^2=(x 0-y 0)^2+(x 1-y 1)^2+(x 2-y 2)^2:=by
  simp [EuclideanSpace.real_norm_sq_eq,Fin.sum_univ_three]
lemma nv (a b c d e f:ℝ):‖!₂[a,b,c]-!₂[d,e,f]‖^2=(a-d)^2+(b-e)^2+(c-f)^2:=nq _ _
lemma one {u} (h:O u):(∫x,V x*u x^2)≤gradientEnergy u+(1631/250:ℝ)*(1537/125:ℝ)*(∫x,ee x*u x^2)+((1673/100:ℝ)+2.22):=by
  obtain ⟨a,a0,ha⟩:=hardy h !₂[0,0,-0.628] (3/2) 13 (fun r=>(1673/100:ℝ)+(1631/250:ℝ)*(1537/125:ℝ)*Real.exp (-((196/25:ℝ)*r^(2:ℕ)))) ff fd (by norm_num) (by fun_prop) (by
    --> ⊢ ∀ (r : ℝ), HasDerivAt ff (fd r) r
    intro r
    --> r : ℝ
    have d:DifferentiableAt ℝ ff r:=by unfold ff;fun_prop
    refine d.hasDerivAt.congr_deriv ?_
    --> ⊢ deriv ff r = fd r
    unfold ff fd
    simp (disch:=fun_prop) only [deriv_fun_add,deriv_fun_sub,deriv_div_const,deriv_const_mul_field,deriv_pow_field,deriv_const,deriv_id'',deriv_const_mul_id]
    push_cast;ring) (by norm_num [ff]) (by
    --> ⊢ ∀ (r : ℝ), 0 < r → r ≤ 3 / 2 → 13 ≤ ff r + r * ((fd r - ff r ^ 2) / 2 + (1673 / 100 + 1631 / 250 * (1537 / 125) * Real.exp (-(196 / 25 * r ^ 2))))
    intro r a b
    --> r : ℝ;  a : 0 < r;  b : r ≤ 3 / 2
    have p:=pp r a.le b
    --> p : 0 ≤ PP r
    have e:=Real.one_sub_div_pow_le_exp_neg (n:=32) (t:=(196/25:ℝ)*r^(2:ℕ)) (by push_cast;clear p;/-> ⊢ 196 / 25 * r ^ 2 ≤ 32 -/ nlinarith)
    --> e : (1 - 196 / 25 * r ^ 2 / ↑32) ^ 32 ≤ Real.exp (-(196 / 25 * r ^ 2))
    have q:ff r=13+r*fq r:=by unfold ff fq;ring
    unfold PP at p
    --> p : 0 ≤ fq r + (fd r - ff r ^ 2) / 2 + 1673 / 100 + 1631 / 250 * (1537 / 125) * (1 - 196 / 25 * r ^ 2 / 32) ^ 32
    push_cast at e
    --> e : (1 - 196 / 25 * r ^ 2 / 32) ^ 32 ≤ Real.exp (-(196 / 25 * r ^ 2))
    generalize (1-(196/25:ℝ)*r^(2:ℕ)/32)^32=z at *
    --> z : ℝ;  p : 0 ≤ fq r + (fd r - ff r ^ 2) / 2 + 1673 / 100 + 1631 / 250 * (1537 / 125) * z
    --> e : z ≤ Real.exp (-(196 / 25 * r ^ 2))
    linarith [mul_nonneg a.le p,mul_le_mul_of_nonneg_left e a.le])
  --> a : ℝ;  a0 : 0 ≤ a
  --> ha : H volume (loc u !₂[0, 0, -0.628] (3 / 2) 13 fun r => 1673 / 100 + 1631 / 250 * (1537 / 125) * Real.exp (-(196 / 25 * r ^ 2))) a
  obtain ⟨b,b0,hb⟩:=hyd h !₂[0,0,4.341] (17/5) 3 5.83 (by norm_num) (by norm_num)
  --> b : ℝ;  b0 : 0 ≤ b;  hb : H volume (loc u !₂[0, 0, 4.341] (17 / 5) 3 fun x => 5.83) b
  obtain ⟨c,c0,hc⟩:=hyd h !₂[0,2.474,-2.432] (3/2) 1 2 (by norm_num) (by norm_num)
  --> c : ℝ;  c0 : 0 ≤ c;  hc : H volume (loc u !₂[0, 2.474, -2.432] (3 / 2) 1 fun x => 2) c
  obtain ⟨d,d0,hd⟩:=hyd h !₂[0,-2.474,-2.432] (3/2) 1 2 (by norm_num) (by norm_num)
  --> d : ℝ;  d0 : 0 ≤ d;  hd : H volume (loc u !₂[0, -2.474, -2.432] (3 / 2) 1 fun x => 2) d
  have:=((((ha.a hb).a hc).a hd).a (hi h.c.q.v)).le ((h.t.a ((hi (h.c.q.m ec).i).m ((1631/250:ℝ)*(1537/125:ℝ)))).a (h.h.m ((1673/100:ℝ)+2.22))) (by
    --> ⊢ ∀ (x : Space), loc u !₂[0, 0, -0.628] (3 / 2) 13 (fun r => 1673 / 100 + 1631 / 250 * (1537 / 125) * Real.exp (-(196 / 25 * r ^ 2))) x + loc u !₂[0, 0, 4.341] (17 / 5) 3 (fun x => 5.83) x + loc u !₂[0, 2.474, -2.432] (3 / 2) 1 (fun x => 2) x + loc u !₂[0, -2.474, -2.432] (3 / 2) 1 (fun x => 2) x + V x * u x ^ 2 ≤ tt u x + 1631 / 250 * (1537 / 125) * (ee x * u x ^ 2) + (1673 / 100 + 2.22) * u x ^ 2
    intro x
    --> x : Space
    have s (p q:Space) (l:ℝ) (k:l^2≤‖p-q‖^2):l≤‖x-p‖+‖x-q‖:=
      (le_of_sq_le_sq k (norm_nonneg _) |> fun t=>by first | exact t | exact (le_abs_self _).trans t : l≤‖p-q‖).trans (by simpa only [dist_eq_norm] using dist_triangle_left p q x)
    have:=s !₂[0,0,-0.628] !₂[0,0,4.341] 4.95 (by rw [nv];/-> ⊢ 4.95 ^ 2 ≤ (0 - 0) ^ 2 + (0 - 0) ^ 2 + (-0.628 - 4.341) ^ 2 -/ norm_num)
    --> this : 4.95 ≤ ‖x - !₂[0, 0, -0.628]‖ + ‖x - !₂[0, 0, 4.341]‖
    have:=s !₂[0,0,-0.628] !₂[0,2.474,-2.432] 3.01 (by rw [nv];/-> ⊢ 3.01 ^ 2 ≤ (0 - 0) ^ 2 + (0 - 2.474) ^ 2 + (-0.628 - -2.432) ^ 2 -/ norm_num)
    --> this : 3.01 ≤ ‖x - !₂[0, 0, -0.628]‖ + ‖x - !₂[0, 2.474, -2.432]‖
    have:=s !₂[0,0,-0.628] !₂[0,-2.474,-2.432] 3.01 (by rw [nv];/-> ⊢ 3.01 ^ 2 ≤ (0 - 0) ^ 2 + (0 - -2.474) ^ 2 + (-0.628 - -2.432) ^ 2 -/ norm_num)
    --> this : 3.01 ≤ ‖x - !₂[0, 0, -0.628]‖ + ‖x - !₂[0, -2.474, -2.432]‖
    have:=s !₂[0,0,4.341] !₂[0,2.474,-2.432] 5 (by rw [nv];/-> ⊢ 5 ^ 2 ≤ (0 - 0) ^ 2 + (0 - 2.474) ^ 2 + (4.341 - -2.432) ^ 2 -/ norm_num)
    --> this : 5 ≤ ‖x - !₂[0, 0, 4.341]‖ + ‖x - !₂[0, 2.474, -2.432]‖
    have:=s !₂[0,0,4.341] !₂[0,-2.474,-2.432] 5 (by rw [nv];/-> ⊢ 5 ^ 2 ≤ (0 - 0) ^ 2 + (0 - -2.474) ^ 2 + (4.341 - -2.432) ^ 2 -/ norm_num)
    --> this : 5 ≤ ‖x - !₂[0, 0, 4.341]‖ + ‖x - !₂[0, -2.474, -2.432]‖
    have:=s !₂[0,2.474,-2.432] !₂[0,-2.474,-2.432] 4 (by rw [nv];/-> ⊢ 4 ^ 2 ≤ (0 - 0) ^ 2 + (2.474 - -2.474) ^ 2 + (-2.432 - -2.432) ^ 2 -/ norm_num)
    --> this : 4 ≤ ‖x - !₂[0, 2.474, -2.432]‖ + ‖x - !₂[0, -2.474, -2.432]‖
    have t:=tp u x
    --> t : 0 ≤ tt u x
    have q:=sq_nonneg (u x)
    --> q : 0 ≤ u x ^ 2
    have e:0≤ee x*u x^2:=by unfold ee;/-> ⊢ 0 ≤ Real.exp (-(196 / 25 * ‖x - !₂[0, 0, -0.628]‖ ^ 2)) * u x ^ 2 -/ positivity
    have k (p:Space) (R:ℝ) (r:0<R):(‖x-p‖≤R∧True)∨(¬‖x-p‖≤R∧u x^2/‖x-p‖≤u x^2/R):=
      (em _).imp (⟨·,trivial⟩) fun h=>⟨h,div_le_div_of_nonneg_left q r (not_le.1 h).le⟩
    simp only [loc,V,nuclei,List.map,List.sum_cons,List.sum_nil,ee] at e ⊢
    --> e : 0 ≤ Real.exp (-(196 / 25 * ‖x - !₂[0, 0, -0.628]‖ ^ 2)) * u x ^ 2  ⊢ (long)
    rcases k !₂[0,0,-0.628] (3/2) (by norm_num) with ⟨a,_⟩|⟨a,_⟩ <;>
    rcases k !₂[0,0,4.341] (17/5) (by norm_num) with ⟨b,_⟩|⟨b,_⟩ <;>
    rcases k !₂[0,2.474,-2.432] (3/2) (by norm_num) with ⟨c,_⟩|⟨c,_⟩ <;>
    rcases k !₂[0,-2.474,-2.432] (3/2) (by norm_num) with ⟨d,_⟩|⟨d,_⟩ <;>
    simp only [a,b,c,d,if_true,if_false] <;> simp only [div_eq_mul_inv] at * <;> linarith)
  --> this : a + b + c + d + ∫ (x : Space), V x * u x ^ 2 ≤ (gradientEnergy u + 1631 / 250 * (1537 / 125) * ∫ (x : Space), ee x * u x ^ 2) + (1673 / 100 + 2.22) * 1
  linarith
abbrev Fam:=Fin 9→Space→ℝ
section
variable {u v:Fam}
lemma oo (h:AreOrbitals u) (i):O (u i):=⟨(h.1 i).1,(h.1 i).2,by simpa [sq] using h.2 i i⟩
lemma cc (h:AreOrbitals u) (i j):C (u i*u j):=(oo h j).c.m (oo h i).c.c
lemma bes (h:AreOrbitals u) {f} (c:C f):∑j,(∫x,f x*u j x)^2≤∫x,f x^2:=by
  let a:=fun j=>∫x,f x*u j x
  have p (j):H volume (fun x=>f x*u j x) (a j):=hi ((oo h j).c.m c.c).i
  have q (i j):H volume (fun x=>u i x*u j x) (if i=j then 1 else 0):=⟨(cc h i j).i,h.2 i j⟩
  have:=((Hs fun j=>(p j).m (a j)).m 2).le ((hi c.q.i).a (Hs fun i=>Hs fun j=>(q i j).m (a i*a j))) (fun x=>by
    --> x : Space  ⊢ 2 * ∑ i, a i * (f x * u i x) ≤ f x ^ 2 + ∑ i, ∑ i_1, a i * a i_1 * (u i x * u i_1 x)
    simp only [mul_mul_mul_comm (a _) (a _),←Finset.sum_mul_sum]
    --> ⊢ 2 * ∑ i, a i * (f x * u i x) ≤ f x ^ 2 + (∑ i, a i * u i x) * ∑ i, a i * u i x
    simp only [mul_left_comm (a _) (f x),←Finset.mul_sum]
    --> ⊢ 2 * (f x * ∑ i, a i * u i x) ≤ f x ^ 2 + (∑ i, a i * u i x) * ∑ i, a i * u i x
    linarith [sq_nonneg (f x-∑i,a i*u i x)])
  --> this : 2 * ∑ i, a i * a i ≤ (∫ (x : Space), f x ^ 2) + ∑ i, ∑ i_1, a i * a i_1 * if i = i_1 then 1 else 0
  simp [←sq] at this
  --> this : 2 * ∑ x, a x ^ 2 ≤ (∫ (x : Space), f x ^ 2) + ∑ x, a x ^ 2
  change ∑j,a j^2≤_
  --> ⊢ ∑ j, a j ^ 2 ≤ ∫ (x : Space), f x ^ 2
  linarith
def rho (u v:Fam) (x:Space):=(∑i,u i x^2)+∑i,v i x^2
def L (u v:Fam) (Q:(Space→ℝ)→ℝ):=Q (rho u v)-(∑i,∑j,Q (u i*u j))-∑i,∑j,Q (v i*v j)
lemma cr (h:AreOrbitals u) (k:AreOrbitals v):C (rho u v):=(Cs fun i=>(oo h i).c.q).a (Cs fun i=>(oo k i).c.q)
lemma lin (h:AreOrbitals u) (k:AreOrbitals v) (w:Space→ℝ) (c:∀f,C f→Integrable fun x=>w x*f x):∫x,w x*rho u v x=(∑i,∫x,w x*u i x^2)+∑i,∫x,w x*v i x^2:=by
  simpa only [rho,mul_add,Finset.mul_sum] using ((Hs fun i=>hi (c _ (oo h i).c.q)).a (Hs fun i=>hi (c _ (oo k i).c.q))).e
lemma mass (h:AreOrbitals u) (k:AreOrbitals v):H volume (rho u v) 18:=
  ⟨(cr h k).i,((Hs fun i=>(oo h i).h).a (Hs fun i=>(oo k i).h)).e.trans (by norm_num)⟩
lemma ker (h:AreOrbitals u) (k:AreOrbitals v) (w:Space×Space→ℝ) (Q:(Space→ℝ)→ℝ) (c:∀f,C f→H vv (fun p=>f p.1*f p.2*w p) (Q f)):H vv (fun p=>L u v (fun f=>f p.1*f p.2)*w p) (L u v Q):=by
  simpa only [L,sub_mul,Finset.sum_mul] using ((c _ (cr h k)).s (Hs fun i=>Hs fun j=>c _ (cc h i j))).s (Hs fun i=>Hs fun j=>c _ (cc k i j))
lemma lpos (x y):0≤L u v fun f=>f x*f y:=by
  have a (u:Fam):∑i,∑j,(u i*u j) x*(u i*u j) y≤(∑i,u i x^2)*∑i,u i y^2:=by
    refine le_trans (le_of_eq ?_) (Finset.sum_mul_sq_le_sq_mul_sq _ _ _)
    --> ⊢ ∑ i, ∑ j, (u i * u j) x * (u i * u j) y = (∑ i, u i x * u i y) ^ 2
    rw [sq,Finset.sum_mul_sum];congr! 2;simp;/-> x✝¹ : Fin 9;  a✝¹ : x✝¹ ∈ Finset.univ;  x✝ : Fin 9;  a✝ : x✝ ∈ Finset.univ  ⊢ u x✝¹ x * u x✝ x * (u x✝¹ y * u x✝ y) = u x✝¹ x * u x✝¹ y * (u x✝ x * u x✝ y) -/ ring
  have b (u v:Fam):0≤(∑i,u i x^2)*∑i,v i y^2:=by positivity
  simp only [L,rho];/-> ⊢ 0 ≤ (∑ i, u i x ^ 2 + ∑ i, v i x ^ 2) * (∑ i, u i y ^ 2 + ∑ i, v i y ^ 2) - ∑ x_1, ∑ x_2, (u x_1 * u x_2) x * (u x_1 * u x_2) y - ∑ x_1, ∑ x_2, (v x_1 * v x_2) x * (v x_1 * v x_2) y -/ linarith [a u,a v,b u v,b v u]
def gg (m:Fin 4) (x:Space):=ee x*![1,x 0,x 1,x 2+0.628] m
def ww:Fin 4→ℝ:=![1,2*(196/25:ℝ),2*(196/25:ℝ),2*(196/25:ℝ)]
lemma gc (m):Continuous (gg m):=ec.mul (by fin_cases m <;> simp <;> fun_prop)
lemma gk (x y):∑m,ww m*(gg m x*gg m y)≤Real.exp (-((196/25:ℝ)*‖x-y‖^2)):=by
  have:=mul_le_mul_of_nonneg_left (Real.add_one_le_exp (2*(196/25:ℝ)*(x 0*y 0+x 1*y 1+(x 2+0.628)*(y 2+0.628)))) (show 0≤ee x*ee y by unfold ee;/-> ⊢ 0 ≤ Real.exp (-(196 / 25 * ‖x - !₂[0, 0, -0.628]‖ ^ 2)) * Real.exp (-(196 / 25 * ‖y - !₂[0, 0, -0.628]‖ ^ 2)) -/ positivity)
  --> this : ee x * ee y * (2 * (196 / 25) * (x.ofLp 0 * y.ofLp 0 + x.ofLp 1 * y.ofLp 1 + (x.ofLp 2 + 0.628) * (y.ofLp 2 + 0.628)) + 1) ≤ ee x * ee y * Real.exp (2 * (196 / 25) * (x.ofLp 0 * y.ofLp 0 + x.ofLp 1 * y.ofLp 1 + (x.ofLp 2 + 0.628) * (y.ofLp 2 + 0.628)))
  refine le_trans (le_of_eq ?_) (this.trans_eq ?_)
  --> ⊢ ∑ m, ww m * (gg m x * gg m y) = ee x * ee y * (2 * (196 / 25) * (x.ofLp 0 * y.ofLp 0 + x.ofLp 1 * y.ofLp 1 + (x.ofLp 2 + 0.628) * (y.ofLp 2 + 0.628)) + 1)
  · simp [Fin.sum_univ_four,ww,gg];/-> ⊢ ee x * ee y + 2 * (196 / 25) * (ee x * x.ofLp 0 * (ee y * y.ofLp 0)) + 2 * (196 / 25) * (ee x * x.ofLp 1 * (ee y * y.ofLp 1)) + 2 * (196 / 25) * (ee x * (x.ofLp 2 + 0.628) * (ee y * (y.ofLp 2 + 0.628))) = … -/ ring
  --> ⊢ ee x * ee y * Real.exp (2 * (196 / 25) * (x.ofLp 0 * y.ofLp 0 + x.ofLp 1 * y.ofLp 1 + (x.ofLp 2 + 0.628) * (y.ofLp 2 + 0.628))) = …
  · simp only [ee,←Real.exp_add,nq];congr 1;simp;/-> ⊢ -(196 / 25 * (x.ofLp 0 ^ 2 + x.ofLp 1 ^ 2 + (x.ofLp 2 + 0.628) ^ 2)) + -(196 / 25 * (y.ofLp 0 ^ 2 + y.ofLp 1 ^ 2 + (y.ofLp 2 + 0.628) ^ 2)) + 2 * (196 / 25) * … = -(196 / 25 * ((x.ofLp 0 - y.ofLp 0) ^ 2 + (x.ofLp 1 - y.ofLp 1) ^ 2 + (x.ofLp 2 - y.ofLp 2) ^ 2)) -/ ring
lemma ga (d:ℝ) (h:0<d):(1631/250:ℝ)*Real.exp (-((196/25:ℝ)*d^2))≤d⁻¹:=by
  have e:1.648≤Real.exp (1/2):=by
    have:Real.exp (1/2)*Real.exp (1/2)=Real.exp 1:=by rw [←Real.exp_add];/-> ⊢ Real.exp (1 / 2 + 1 / 2) = Real.exp 1 -/ norm_num
    nlinarith [Real.exp_one_gt_d9,Real.exp_pos (1/2)]
  have:=mul_le_mul e (Real.add_one_le_exp ((196/25:ℝ)*d^2-1/2)) (by nlinarith) (by positivity)
  --> this : 1.648 * (196 / 25 * d ^ 2 - 1 / 2 + 1) ≤ Real.exp (1 / 2) * Real.exp (196 / 25 * d ^ 2 - 1 / 2)
  rw [←Real.exp_add,add_sub_cancel] at this
  --> this : 1.648 * (196 / 25 * d ^ 2 - 1 / 2 + 1) ≤ Real.exp (196 / 25 * d ^ 2)
  rw [Real.exp_neg,←div_eq_mul_inv,←one_div,div_le_div_iff₀ (by positivity) h]
  --> ⊢ 1631 / 250 * d ≤ 1 * Real.exp (196 / 25 * d ^ 2)
  nlinarith [sq_nonneg ((14/5:ℝ)*d-0.707)]
lemma two (h:AreOrbitals u) (k:AreOrbitals v):(1631/250:ℝ)*((1537/125:ℝ)*(∫x,ee x*rho u v x)-(1537/125:ℝ)^2/2-9)≤L u v selfRepulsion:=by
  have a:=ker h k (fun p=>‖p.1-p.2‖⁻¹) (fun f=>2*selfRepulsion f) fun f c=>by
    --> f : Space → ℝ;  c : C f  ⊢ H vv (fun p => f p.1 * f p.2 * ‖p.1 - p.2‖⁻¹) (2 * selfRepulsion f)
    simp only [←div_eq_mul_inv]
    --> ⊢ H vv (fun p => f p.1 * f p.2 / ‖p.1 - p.2‖) (2 * selfRepulsion f)
    exact ⟨c.dd,by rw [integral_prod _ c.dd,selfRepulsion];/-> ⊢ ∫ (x : Space), ∫ (y : Space), f (x, y).1 * f (x, y).2 / ‖(x, y).1 - (x, y).2‖ ∂volume = 2 * ((∫ (r : Space) (r' : Space), f r * f r' / ‖r - r'‖) / 2) -/ ring⟩
  --> a : H vv (fun p => (L u v fun f => f p.1 * f p.2) * ‖p.1 - p.2‖⁻¹) (L u v fun f => 2 * selfRepulsion f)
  have b:=fun m=>ker h k (fun p=>gg m p.1*gg m p.2) (fun f=>(∫x,gg m x*f x)^2) fun f c=>by
    --> m : Fin 4;  f : Space → ℝ;  c : C f
    --> ⊢ H vv (fun p => f p.1 * f p.2 * (gg m p.1 * gg m p.2)) ((∫ (x : Space), gg m x * f x) ^ 2)
    have i:=(c.m (gc m)).i
    --> i : Integrable (fun x => gg m x * f x) volume
    have:H vv _ _:=⟨i.mul_prod i,integral_prod_mul (fun x=>gg m x*f x) (fun x=>gg m x*f x)⟩
    --> this : H vv (fun z => gg m z.1 * f z.1 * (gg m z.2 * f z.2)) ((∫ (x : Space), gg m x * f x ∂volume) * ∫ (y : Space), gg m y * f y ∂volume)
    convert this using 1
    --> ⊢ (fun p => f p.1 * f p.2 * (gg m p.1 * gg m p.2)) = fun z => gg m z.1 * f z.1 * (gg m z.2 * f z.2)
    · ext p;/-> p : Space × Space  ⊢ f p.1 * f p.2 * (gg m p.1 * gg m p.2) = gg m p.1 * f p.1 * (gg m p.2 * f p.2) -/ ring
    --> ⊢ (∫ (x : Space), gg m x * f x) ^ 2 = (∫ (x : Space), gg m x * f x ∂volume) * ∫ (y : Space), gg m y * f y ∂volume
    · ring
  --> b : ∀ (m : Fin 4), H vv (fun p => (L u v fun f => f p.1 * f p.2) * (gg m p.1 * gg m p.2)) (L u v fun f => (∫ (x : Space), gg m x * f x) ^ 2)
  have n:∀ᵐ p ∂vv,p.1≠p.2:=(Measure.ae_prod_iff_ae_ae (measurableSet_eq_fun measurable_fst measurable_snd).compl).2 (ae_of_all _ fun x=>by simp [ae_iff])
  have c:=((Hs fun m=>(b m).m (ww m)).m (1631/250:ℝ)).ae a (n.mono fun p hp=>by
    --> p : Space × Space;  hp : p.1 ≠ p.2
    --> ⊢ 1631 / 250 * ∑ i, ww i * ((L u v fun f => f p.1 * f p.2) * (gg i p.1 * gg i p.2)) ≤ (L u v fun f => f p.1 * f p.2) * ‖p.1 - p.2‖⁻¹
    have:=mul_le_mul_of_nonneg_left ((mul_le_mul_of_nonneg_left (gk p.1 p.2) (by norm_num)).trans (ga _ (norm_pos_iff.2 (sub_ne_zero.2 hp)))) (lpos (u:=u) (v:=v) p.1 p.2)
    --> this : (L u v fun f => f p.1 * f p.2) * (1631 / 250 * ∑ m, ww m * (gg m p.1 * gg m p.2)) ≤ (L u v fun f => f p.1 * f p.2) * ‖p.1 - p.2‖⁻¹
    simp only [Fin.sum_univ_four] at this ⊢;linarith)
  --> c : (1631 / 250 * ∑ i, ww i * L u v fun f => (∫ (x : Space), gg i x * f x) ^ 2) ≤ L u v fun f => 2 * selfRepulsion f
  have d (m):(∫x,gg m x*rho u v x)^2-(∫x,gg m x^2*rho u v x)≤L u v fun f=>(∫x,gg m x*f x)^2:=by
    have z {u:Fam} (h:AreOrbitals u):=Finset.sum_le_sum (s:=.univ) fun i _=>bes h ((oo h i).c.m (gc m))
    --> z : ∀ {u : Fam}, AreOrbitals u → ∑ i, ∑ j, (∫ (x : Space), gg m x * u i x * u j x) ^ 2 ≤ ∑ i, ∫ (x : Space), (gg m x * u i x) ^ 2
    simp only [mul_pow,mul_assoc] at z
    --> z : ∀ {u : Fam}, AreOrbitals u → ∑ x, ∑ x_1, (∫ (x_2 : Space), gg m x_2 * (u x x_2 * u x_1 x_2)) ^ 2 ≤ ∑ x, ∫ (x_1 : Space), gg m x_1 ^ 2 * u x x_1 ^ 2
    rw [lin h k (fun x=>gg m x^2) fun f c=>(c.m ((gc m).pow 2)).i]
    --> ⊢ … - ((∑ i, ∫ (x : Space), gg m x ^ 2 * u i x ^ 2) + ∑ i, ∫ (x : Space), gg m x ^ 2 * v i x ^ 2) ≤ …
    simp only [L,Pi.mul_apply];/-> ⊢ … ≤ (∫ (x : Space), gg m x * rho u v x) ^ 2 - ∑ x, ∑ x_1, (∫ (x_2 : Space), gg m x_2 * (u x x_2 * u x_1 x_2)) ^ 2 - ∑ x, ∑ x_1, (∫ (x_2 : Space), gg m x_2 * (v x x_2 * v x_1 x_2)) ^ 2 -/ linarith [z h,z k]
  have e:=(Hs fun m=>(hi ((cr h k).m (g:=fun x=>gg m x^2) ((gc m).pow 2)).i).m (ww m)).le (mass h k) fun x=>by
    --> x : Space  ⊢ ∑ i, ww i * (gg i x ^ 2 * rho u v x) ≤ rho u v x
    simp only [←mul_assoc,←Finset.sum_mul]
    --> ⊢ (∑ i, ww i * gg i x ^ 2) * rho u v x ≤ rho u v x
    exact mul_le_of_le_one_left (by unfold rho;positivity) (by simpa [sq] using gk x x)
  --> e : ∑ i, ww i * ∫ (x : Space), gg i x ^ 2 * rho u v x ≤ 18
  have s (m):=sq_nonneg (∫x,gg m x*rho u v x)
  --> s : ∀ (m : Fin 4), 0 ≤ (∫ (x : Space), gg m x * rho u v x) ^ 2
  rw [show ee=gg 0 by ext;/-> x✝ : Space  ⊢ ee x✝ = gg 0 x✝ -/ simp [gg]]
  --> ⊢ 1631 / 250 * ((1537 / 125 * ∫ (x : Space), gg 0 x * rho u v x) - (1537 / 125) ^ 2 / 2 - 9) ≤ L u v selfRepulsion
  simp only [Fin.sum_univ_four,ww,Matrix.cons_val] at c e
  --> c : 1631 / 250 * ((((1 * L u v fun f => (∫ (x : Space), gg 0 x * f x) ^ 2) + 2 * (196 / 25) * L u v fun f => (∫ (x : Space), gg 1 x * f x) ^ 2) + 2 * (196 / 25) * L u v fun f => (∫ (x : Space), gg 2 x * f x) ^ 2) + 2 * (196 / 25) * L u v fun f => (∫ (x : Space), gg 3 x * f x) ^ 2) ≤ L u v fun f => 2 * selfRepulsion f
  --> e : (((1 * ∫ (x : Space), gg 0 x ^ 2 * rho u v x) + 2 * (196 / 25) * ∫ (x : Space), gg 1 x ^ 2 * rho u v x) + 2 * (196 / 25) * ∫ (x : Space), gg 2 x ^ 2 * rho u v x) + 2 * (196 / 25) * ∫ (x : Space), gg 3 x ^ 2 * rho u v x ≤ 18
  have:L u v (fun f=>2*selfRepulsion f)=2*L u v selfRepulsion:=by simp only [L,←Finset.mul_sum];/-> ⊢ 2 * selfRepulsion (rho u v) - 2 * ∑ i, ∑ i_1, selfRepulsion (u i * u i_1) - 2 * ∑ i, ∑ i_1, selfRepulsion (v i * v i_1) = 2 * (selfRepulsion (rho u v) - ∑ i, ∑ j, selfRepulsion (u i * u j) - ∑ i, ∑ j, selfRepulsion (v i * v j)) -/ ring
  linarith [d 0,d 1,d 2,d 3,s 1,s 2,s 3,sq_nonneg ((∫x,gg 0 x*rho u v x)-(1537/125:ℝ))]
lemma nr:17.37≤nuclearRepulsion nuclei∧nuclearRepulsion nuclei≤17.39 := …  -- left out, as it's proved elsewhere
lemma hf:hartreeFock nuclei u v=(∑i,gradientEnergy (u i))+(∑i,gradientEnergy (v i))+L u v selfRepulsion+nuclearRepulsion nuclei-∫x,V x*rho u v x:=by
  unfold hartreeFock oneSpin electrostatic L V rho;ring
lemma low (h:AreOrbitals u) (k:AreOrbitals v):-875.64≤hartreeFock nuclei u v:=by
  have t:=two h k
  --> t : 1631 / 250 * ((1537 / 125 * ∫ (x : Space), ee x * rho u v x) - (1537 / 125) ^ 2 / 2 - 9) ≤ L u v selfRepulsion
  rw [lin h k ee fun f c=>(c.m ec).i] at t
  --> t : 1631 / 250 * (1537 / 125 * ((∑ i, ∫ (x : Space), ee x * u i x ^ 2) + ∑ i, ∫ (x : Space), ee x * v i x ^ 2) - (1537 / 125) ^ 2 / 2 - 9) ≤ L u v selfRepulsion
  rw [hf,lin h k V fun f c=>c.v]
  --> ⊢ -875.64 ≤ ∑ i, gradientEnergy (u i) + ∑ i, gradientEnergy (v i) + L u v selfRepulsion + nuclearRepulsion nuclei - ((∑ i, ∫ (x : Space), V x * u i x ^ 2) + ∑ i, ∫ (x : Space), V x * v i x ^ 2)
  have z {u:Fam} (h:AreOrbitals u):=Finset.sum_le_sum (s:=.univ) fun i _=>one (oo h i)
  --> z : ∀ {u : Fam}, AreOrbitals u → ∑ i, ∫ (x : Space), V x * u i x ^ 2 ≤ ∑ i, ((gradientEnergy (u i) + 1631 / 250 * (1537 / 125) * ∫ (x : Space), ee x * u i x ^ 2) + (1673 / 100 + 2.22))
  simp only [Finset.sum_add_distrib,←Finset.mul_sum,Finset.sum_const,Finset.card_fin,nsmul_eq_mul,Nat.cast_ofNat] at z
  --> z : ∀ {u : Fam}, AreOrbitals u → ∑ i, ∫ (x : Space), V x * u i x ^ 2 ≤ (∑ x, gradientEnergy (u x) + 1631 / 250 * (1537 / 125) * ∑ i, ∫ (x : Space), ee x * u i x ^ 2) + (9 * (1673 / 100) + 9 * 2.22)
  linarith [z h,z k,nr.1]
lemma up (h:AreOrbitals u) (t:∀i,gradientEnergy (u i)≤1e-12):hartreeFock nuclei u u<17.4:=by
  have c:=cr h h
  --> c : C (rho u u)
  have a (p i):∫x,u i x^2/‖x-p‖≤1e-5:=by
    have o:=oo h i
    --> o : O (u i)
    obtain ⟨b,b0,hb⟩:=hyd o p 1000000 1e-6 2e-12 (by norm_num) (by norm_num)
    --> b : ℝ;  b0 : 0 ≤ b;  hb : H volume (loc (u i) p 1000000 1e-6 fun x => 2e-12) b
    have:=(hb.a ((hi (o.c.q.d p)).m 1e-6)).le (o.t.a (o.h.m 2e-12)) fun x=>by
      --> x : Space
      --> ⊢ loc (u i) p 1000000 1e-6 (fun x => 2e-12) x + 1e-6 * (u i x ^ 2 / ‖x - p‖) ≤ tt (u i) x + 2e-12 * u i x ^ 2
      unfold loc;split_ifs with k
      --> k : ‖x - p‖ ≤ 1000000
      --> ⊢ tt (u i) x + (fun x => 2e-12) ‖x - p‖ * u i x ^ 2 - 1e-6 * (u i x ^ 2 / ‖x - p‖) + 1e-6 * (u i x ^ 2 / ‖x - p‖) ≤ tt (u i) x + 2e-12 * u i x ^ 2
      · linarith
      --> k : ¬‖x - p‖ ≤ 1000000  ⊢ 0 + 1e-6 * (u i x ^ 2 / ‖x - p‖) ≤ tt (u i) x + 2e-12 * u i x ^ 2
      · linarith [tp (u i) x,sq_nonneg (u i x),div_le_div_of_nonneg_left (sq_nonneg (u i x)) (by norm_num) (not_le.1 k).le]
    --> this : b + 1e-6 * ∫ (x : Space), u i x ^ 2 / ‖x - p‖ ≤ gradientEnergy (u i) + 2e-12 * 1
    linarith [t i]
  have b:=(hi c.dd.integral_prod_left).le ((mass h h).m 18e-5) fun p=>by
    --> p : Space
    --> ⊢ ∫ (y : Space), rho u u (p, y).1 * rho u u (p, y).2 / ‖(p, y).1 - (p, y).2‖ ∂volume ≤ 18e-5 * rho u u p
    have s:=Hs fun i=>hi ((oo h i).c.q.d p)
    --> s : H volume (fun x => ∑ i, u i x ^ 2 / ‖x - p‖) (∑ i, ∫ (x : Space), u i x ^ 2 / ‖x - p‖)
    have e:=(hi (c.d p)).le (s.a s) fun x=>by simp only [rho,add_div,Finset.sum_div,le_refl]
    --> e : ∫ (x : Space), rho u u x / ‖x - p‖ ≤ (∑ i, ∫ (x : Space), u i x ^ 2 / ‖x - p‖) + ∑ i, ∫ (x : Space), u i x ^ 2 / ‖x - p‖
    have l:=Finset.sum_le_sum (s:=.univ) fun i _=>a p i
    --> l : ∑ i, ∫ (x : Space), u i x ^ 2 / ‖x - p‖ ≤ ∑ i, 1e-5
    simp only [Finset.sum_const,Finset.card_fin,nsmul_eq_mul,Nat.cast_ofNat] at l
    --> l : ∑ i, ∫ (x : Space), u i x ^ 2 / ‖x - p‖ ≤ 9 * 1e-5
    simp only [mul_div_assoc,integral_const_mul,norm_sub_rev p]
    --> ⊢ rho u u p * ∫ (a : Space), rho u u a / ‖a - p‖ ∂volume ≤ 18e-5 * rho u u p
    have:0≤rho u u p:=by unfold rho;/-> ⊢ 0 ≤ ∑ i, u i p ^ 2 + ∑ i, u i p ^ 2 -/ positivity
    nlinarith
  --> b : ∫ (x : Space), ∫ (y : Space), rho u u (x, y).1 * rho u u (x, y).2 / ‖(x, y).1 - (x, y).2‖ ∂volume ≤ 18e-5 * 18
  have d:0≤∫x,V x*rho u u x:=integral_nonneg fun x=>by
    --> x : Space  ⊢ 0 x ≤ V x * rho u u x
    simp only [V,rho,nuclei,List.map,List.sum_cons,List.sum_nil,Pi.zero_apply];/-> ⊢ 0 ≤ (3 / ‖x - !₂[0, 0, 4.341]‖ + (13 / ‖x - !₂[0, 0, -0.628]‖ + (1 / ‖x - !₂[0, 2.474, -2.432]‖ + (1 / ‖x - !₂[0, -2.474, -2.432]‖ + 0)))) * (∑ i, u i x ^ 2 + ∑ i, u i x ^ 2) -/ positivity
  have e:0≤∑i,∑j,selfRepulsion (u i*u j):=by
    simp only [selfRepulsion,←Finset.sum_div]
    --> ⊢ 0 ≤ (∑ i, ∑ i_1, ∫ (r : Space) (r' : Space), (u i * u i_1) r * (u i * u i_1) r' / ‖r - r'‖) / 2
    have:=(Hs fun i=>Hs fun j=>H.mk (cc h i j).dd (integral_prod _ (cc h i j).dd)).e
    --> this : ∫ (x : Space × Space), ∑ i, ∑ i_1, (u i * u i_1) x.1 * (u i * u i_1) x.2 / ‖x.1 - x.2‖ ∂vv = ∑ i, ∑ i_1, ∫ (x : Space), ∫ (y : Space), (u i * u i_1) (x, y).1 * (u i * u i_1) (x, y).2 / ‖(x, y).1 - (x, y).2‖ ∂volume
    refine div_nonneg (le_of_le_of_eq (integral_nonneg fun p=>?_) this) (by norm_num)
    --> p : Space × Space  ⊢ 0 p ≤ ∑ i, ∑ i_1, (u i * u i_1) p.1 * (u i * u i_1) p.2 / ‖p.1 - p.2‖
    simp only [←Finset.sum_div,Pi.mul_apply,mul_mul_mul_comm (u _ p.1) (u _ p.1),←Finset.sum_mul_sum]
    --> ⊢ 0 p ≤ ((∑ i, u i p.1 * u i p.2) * ∑ i, u i p.1 * u i p.2) / ‖p.1 - p.2‖
    exact div_nonneg (mul_self_nonneg _) (norm_nonneg _)
  have:selfRepulsion (rho u u)≤0.002:=by unfold selfRepulsion;dsimp only at b;/-> b : ∫ (x : Space), ∫ (y : Space), rho u u x * rho u u y / ‖x - y‖ ∂volume ≤ 18e-5 * 18  ⊢ (∫ (r : Space) (r' : Space), rho u u r * rho u u r' / ‖r - r'‖) / 2 ≤ 2e-3 -/ linarith
  have l:=Finset.sum_le_sum (s:=.univ) fun i _=>t i
  --> l : ∑ i, gradientEnergy (u i) ≤ ∑ i, 1e-12
  simp only [Finset.sum_const,Finset.card_fin,nsmul_eq_mul,Nat.cast_ofNat] at l
  --> l : ∑ i, gradientEnergy (u i) ≤ 9 * 1e-12
  rw [hf,L];/-> ⊢ ∑ i, gradientEnergy (u i) + ∑ i, gradientEnergy (u i) + (selfRepulsion (rho u u) - ∑ i, ∑ j, selfRepulsion (u i * u j) - ∑ i, ∑ j, selfRepulsion (u i * u j)) + nuclearRepulsion nuclei - ∫ (x : Space), V x * rho u u x < 17.4 -/ linarith [nr.2]
end
lemma ex:∃u:Fam,AreOrbitals u := …  -- left out, as it's proved elsewhere
lemma ex2:∃u:Fam,AreOrbitals u∧∀i,gradientEnergy (u i)≤1e-12:=by
  obtain ⟨u,h⟩:=ex
  --> u : Fam;  h : AreOrbitals u
  have e:∀ᶠ s:ℝ in nhds 0,∀i,s^2*gradientEnergy (u i)<1e-12:=Filter.eventually_all.2 fun i=>ContinuousAt.eventually_lt (by fun_prop) (by fun_prop) (by norm_num)
  obtain ⟨s,p,e⟩:=e.exists_gt
  --> s : ℝ;  p : 0 < s;  e : ∀ (i : Fin 9), s ^ 2 * gradientEnergy (u i) < 1e-12
  have sc (f:Space→ℝ):∫x,√(s^3)^2*f (s•x)=∫x,f x:=by
    rw [integral_const_mul,Real.sq_sqrt (by positivity),Measure.integral_comp_smul]
    --> ⊢ s ^ 3 * |(s ^ Module.finrank ℝ Space)⁻¹| • ∫ (x : Space), f x = ∫ (x : Space), f x
    simp [abs_of_pos p,ne_of_gt p]
  refine ⟨fun i x=>√(s^3)*u i (s•x),⟨fun i=>⟨contDiff_const.mul ((oo h i).d.comp (by fun_prop)),((oo h i).s.comp_smul (ne_of_gt p)).mul_left⟩,fun i j=>?_⟩,fun i=>le_trans (le_of_eq ?_) (e i).le⟩
  --> i j : Fin 9
  --> ⊢ ∫ (r : Space), (fun i x => √(s ^ 3) * u i (s • x)) i r * (fun i x => √(s ^ 3) * u i (s • x)) j r = if i = j then 1 else 0
  · rw [←h.2 i j];refine Eq.trans ?_ (sc _);congr 1;ext x;/-> x : Space  ⊢ (fun i x => √(s ^ 3) * u i (s • x)) i x * (fun i x => √(s ^ 3) * u i (s • x)) j x = √(s ^ 3) ^ 2 * (u i (s • x) * u j (s • x)) -/ ring
  --> i : Fin 9  ⊢ gradientEnergy ((fun i x => √(s ^ 3) * u i (s • x)) i) = s ^ 2 * gradientEnergy (u i)
  unfold gradientEnergy
  --> ⊢ ∫ (r : Space), ∑ k, (fderiv ℝ … r) (EuclideanSpace.single k 1) ^ 2 / 2 = s ^ 2 * ∫ (r : Space), ∑ k, (fderiv ℝ (u i) r) (EuclideanSpace.single k 1) ^ 2 / 2
  rw [←integral_const_mul];refine Eq.trans ?_ (sc _);congr 1;ext x
  --> x : Space
  --> ⊢ ∑ k, (fderiv ℝ … x) (EuclideanSpace.single k 1) ^ 2 / 2 = √(s ^ 3) ^ 2 * (s ^ 2 * ∑ k, (fderiv ℝ (u i) (s • x)) (EuclideanSpace.single k 1) ^ 2 / 2)
  have d:HasFDerivAt (fun x=>√(s^3)*u i (s•x)) _ x:=(((oo h i).d.differentiable (by simp) (s•x)).hasFDerivAt.comp x ((hasFDerivAt_id (𝕜:=ℝ) x).const_smul s)).const_mul (√(s^3))
  --> d : HasFDerivAt (fun x => √(s ^ 3) * u i (s • x)) (√(s ^ 3) • fderiv ℝ (u i) (s • x) ∘SL (s • ContinuousLinearMap.id ℝ Space)) x
  rw [d.fderiv];simp [Fin.sum_univ_three];ring
theorem main : Facts → Claim (-875.64) ∧ ¬Claim (17.4) := by
  intro _
  --> a✝ : Facts
  obtain ⟨u,h,t⟩:=ex2
  --> u : Fam;  h : AreOrbitals u;  t : ∀ (i : Fin 9), gradientEnergy (u i) ≤ 1e-12
  have l:-875.64∈lowerBounds {E|∃u v:Fam,AreOrbitals u∧AreOrbitals v∧E=hartreeFock nuclei u v}:=by
    rintro _ ⟨u,v,h,k,rfl⟩;/-> h✝ : AreOrbitals u✝;  t : ∀ (i : Fin 9), gradientEnergy (u✝ i) ≤ 1e-12;  v : Fam;  k : AreOrbitals v  ⊢ -875.64 ≤ hartreeFock nuclei u v -/ exact low h k
  exact ⟨le_csInf ⟨_,u,u,h,h,rfl⟩ l,not_le.2 ((csInf_le ⟨_,l⟩ ⟨u,u,h,h,rfl⟩).trans_lt (up h t))⟩
end
```
